# Ionisation energy of SiN¹³⁺: bounds proved in Lean

## Problem

I want rigorous lower and upper bounds on the ionisation energy of SiN¹³⁺ with its nuclei 1.1 bohr apart, in hartree. That is the ground-state energy with 7 electrons minus that with 8, at the same positions of the nuclei. The Hamiltonian is the nonrelativistic Coulomb one, with fixed point nuclei, and each energy includes their repulsion. The Lean file below gives their positions in bohr. Each energy is the infimum over states of every spin.

## Result

The exact value is between 0.0 and 54.297301.

## The claim in Lean 4

```lean
import Mathlib

open MeasureTheory

abbrev Space := EuclideanSpace ℝ (Fin 3)

/-- `N` quantum particles: their masses, their potential energy, and a condition on their wave function. -/
structure Particles (N : ℕ) where
  mass : Fin N → ℝ
  potential : (Fin N → Space) → ℝ
  Allowed : ((Fin N → Space) → ℝ) → Prop

def Particles.IsState {N : ℕ} (S : Particles N) (ψ : (Fin N → Space) → ℝ) : Prop :=
  ContDiff ℝ (⊤ : ℕ∞) ψ ∧ HasCompactSupport ψ ∧ S.Allowed ψ ∧ ∫ x, ψ x ^ 2 = 1

noncomputable def kinetic {N : ℕ} (mass : Fin N → ℝ) (ψ : (Fin N → Space) → ℝ)
    (x : Fin N → Space) : ℝ :=
  ∑ i, ∑ k, fderiv ℝ ψ x (Pi.single i (EuclideanSpace.single k 1)) ^ 2 / (2 * mass i)

noncomputable def Particles.energy {N : ℕ} (S : Particles N) (ψ : (Fin N → Space) → ℝ) : ℝ :=
  ∫ x, (kinetic S.mass ψ x + S.potential x * ψ x ^ 2)

noncomputable def Particles.groundEnergy {N : ℕ} (S : Particles N) : ℝ :=
  sInf (S.energy '' {ψ | S.IsState ψ})

/-- The Pauli principle for electrons, of which the first `up` have spin up and the rest spin down. -/
def Pauli {N : ℕ} (up : ℕ) (ψ : (Fin N → Space) → ℝ) : Prop :=
  ∀ i j : Fin N, i ≠ j → (i.val < up ↔ j.val < up) → ∀ x, ψ (x ∘ Equiv.swap i j) = -ψ x

/-- The Coulomb energy of electrons at `x`, among nuclei given as (charge, position). -/
noncomputable def coulomb {N : ℕ} (nuclei : List (ℝ × Space)) (x : Fin N → Space) : ℝ :=
  ∑ i, ((∑ j ∈ Finset.Iio i, 1 / ‖x i - x j‖) - (nuclei.map fun n => n.1 / ‖x i - n.2‖).sum)

/-- The Coulomb repulsion of the nuclei, with each pair counted once. -/
noncomputable def nuclearRepulsion : List (ℝ × Space) → ℝ
  | [] => 0
  | n :: rest => (rest.map fun m => n.1 * m.1 / ‖n.2 - m.2‖).sum + nuclearRepulsion rest

/-- `N` electrons, `up` of them with spin up, among fixed nuclei. -/
noncomputable def molecule (N up : ℕ) (nuclei : List (ℝ × Space)) : Particles N where
  mass _ := 1
  potential x := coulomb nuclei x + nuclearRepulsion nuclei
  Allowed := Pauli up

/-- The same particles, with a further condition on their wave function. -/
def Particles.restrict {N : ℕ} (S : Particles N) (P : ((Fin N → Space) → ℝ) → Prop) : Particles N :=
  { S with Allowed := fun ψ => S.Allowed ψ ∧ P ψ }

/-- The same particles, with `V` added to their potential energy. -/
def Particles.perturb {N : ℕ} (S : Particles N) (V : (Fin N → Space) → ℝ) : Particles N :=
  { S with potential := fun x => S.potential x + V x }

/-- The energy levels, by the min-max principle. They are counted from 0, with multiplicity. -/
noncomputable def Particles.level {N : ℕ} (S : Particles N) (k : ℕ) : ℝ :=
  sInf {E | ∃ ψ : Fin (k + 1) → (Fin N → Space) → ℝ, ∀ c : Fin (k + 1) → ℝ, ∑ a, c a ^ 2 = 1 →
    S.IsState (∑ a, c a • ψ a) ∧ S.energy (∑ a, c a • ψ a) ≤ E}

noncomputable def mean {N : ℕ} (f ψ : (Fin N → Space) → ℝ) : ℝ :=
  ∫ x, f x * ψ x ^ 2

/-- The value of `A` in the ground state, or its least value if there are several: the lower limit of
`A ψ` as the energy of `ψ` tends to the lowest. -/
noncomputable def Particles.groundValue {N : ℕ} (S : Particles N) (A : ((Fin N → Space) → ℝ) → ℝ) : ℝ :=
  sSup {a | ∃ ε > 0, ∀ ψ, S.IsState ψ → S.energy ψ ≤ S.groundEnergy + ε → a ≤ A ψ}

noncomputable def nuclei : List (ℝ × Space) :=
  [(14, !₂[0, 0, -0.367]), (7, !₂[0, 0, 0.733])]

noncomputable def quantity : ℝ :=
  (molecule 7 4 nuclei).groundEnergy
    - (molecule 8 4 nuclei).groundEnergy

def Claim (bound : ℝ) : Prop :=
  bound ≤ quantity
```

## Numerical facts

These assertions were checked in ball arithmetic. The proof assumes them, as the proposition `Facts` about exact real numbers, with their definitions in the namespace `Numerics`. A body of `...` stands for an array in the certificate.

```python
def qm_choices(n: Nat, up: Nat) -> Nat:
    return n if n <= up else n - up

def qm_swap(a: Nat, b: Nat, i: Nat) -> Nat:
    return b if i == a else a if i == b else i

# The number of permutations of n electrons that keep each one's spin.
def qm_perms(n: Nat, up: Nat) -> Nat:
    return 1 if n == 0 else qm_choices(n, up) * qm_perms(n - 1, up)

# Where the p-th of them sends i.
def qm_perm(n: Nat, up: Nat, p: Nat, i: Nat) -> Nat:
    w = qm_choices(n, up)
    return i if n == 0 else qm_swap(n - 1, n - 1 - p % w, qm_perm(n - 1, up, p // w, i))

def qm_perm_sign(n: Nat, up: Nat, p: Nat) -> Real:
    w = qm_choices(n, up)
    return 1 if n == 0 else (1 if p % w == 0 else -1) * qm_perm_sign(n - 1, up, p // w)

def th(r: Real) -> Real:
    return min(max(1.897*(r-0.01),0),pi/2)
def gg(r: Real) -> Real:
    return sqrt(0.5615/(0.5615**2+r**2))
def FF(l: Real, h: Real) -> Real:
    return 1.897**2/2-18.59+sin(th(h))**2*(18.59-9.033+7/max(l,0.01))+(1-sin(th(l))**2)*(14/max(1.1-h,0.2))-15.086*gg(h)+gg(l)**2+7.543**2/8
assert all(FF(real(i)/40000,(real(i)+1)/40000) <= 0 for i in range(4000000))
```

## Proof

Comments that start with `-->` or `/->` are Lean's own output: what is new in the first goal and its hypotheses before the next tactic, apart from very long entries. In them, … is a subterm that hasn't changed since that goal or hypothesis was last shown.

```lean
-- Left out here: 1159 repetitive declarations (Config, unit, unitOf, …, MM).
section
noncomputable section
open QM
@[fun_prop] lemma wM (n) : Weight (MM n).potential := (regular_molecule _ _ _).weight
def vv (y:Space) : ℝ := -(nuclei.map fun n => n.1/‖y-n.2‖).sum
@[fun_prop] lemma wv : Weight vv := by
  unfold vv; simp only [nuclei,List.map,List.sum_cons,List.sum_nil]; /-> ⊢ Weight fun y => -(14 / ‖y - !₂[0, 0, -0.367]‖ + (7 / ‖y - !₂[0, 0, 0.733]‖ + 0)) -/ fun_prop
def ini (x:Config 8) : Config 7 := fun i => x i.castSucc
def rep (i:Fin 8) (x:Config 8) : ℝ := ∑ j, 1/‖x i-x j‖
@[fun_prop] lemma wr (i) : Weight (rep i) := by unfold rep; /-> ⊢ Weight fun x => ∑ j, 1 / ‖x i - x j‖ -/ fun_prop
lemma pot (x) : (MM 8).potential x=(MM 7).potential (ini x)+vv (x 7)+rep 7 x := by
  have h (n) (i:Fin n) (f:Fin n→ℝ) : ∑ j∈Finset.Iio i,f j=∑ j,if j < i then f j else 0 := by
    rw [←Finset.sum_filter]; congr 1; ext; /-> ⊢ a✝ ∈ Finset.Iio i ↔ a✝ ∈ {a | a < i} -/ simp
  simp only [molecule,coulomb,h,rep,vv,ini]
  --> ⊢ ∑ x_1, ((∑ j, if j < x_1 then 1 / ‖x x_1 - x j‖ else 0) - (List.map (fun n => n.1 / ‖x x_1 - n.2‖) nuclei).sum) + nuclearRepulsion nuclei = ∑ x_1, ((∑ j, if j < x_1 then 1 / ‖x x_1.castSucc - x j.castSucc‖ else 0) - (List.map (fun n => n.1 / ‖x x_1.castSucc - n.2‖) nuclei).sum) + nuclearRepulsion nuclei + -(List.map (fun n => n.1 / ‖x 7 - n.2‖) nuclei).sum + ∑ j, 1 / ‖x 7 - x j‖
  simp [Fin.sum_univ_eight,Fin.sum_univ_seven]
  ring
def sn (z:Config 7) (y:Space) : Config 8 := ![z 0,z 1,z 2,z 3,z 4,z 5,z 6,y]
@[simp] lemma isn (z y) : ini (sn z y)=z := by funext i; /-> i : Fin 7  ⊢ ini (sn z y) i = z i -/ fin_cases i <;> rfl
@[simp] lemma sn7 (z y) : sn z y 7=y := rfl
lemma fub {f:Config 8→ℝ} (h:Integrable f) : Integrable (fun y=>∫ z,f (sn z y)) ∧ ∫ x,f x=∫ y,∫ z,f (sn z y) := by
  have m := (volume_preserving_piFinSuccAbove (fun _:Fin 8=>Space) (Fin.last 7)).symm
  --> m : MeasurePreserving (⇑(MeasurableEquiv.piFinSuccAbove (fun x => Space) (Fin.last 7)).symm) volume volume
  have e (p) : (MeasurableEquiv.piFinSuccAbove (fun _:Fin 8=>Space) (Fin.last 7)).symm p=sn p.2 p.1 := by
    funext i; /-> i : Fin (7 + 1)  ⊢ (MeasurableEquiv.piFinSuccAbove (fun x => Space) (Fin.last 7)).symm p i = sn p.2 p.1 i -/ fin_cases i <;> rfl
  --> e : ∀ (p : Space × (Fin 7 → Space)), (MeasurableEquiv.piFinSuccAbove (fun x => Space) (Fin.last 7)).symm p = sn p.2 p.1
  have i := m.integrable_comp_of_integrable h
  --> i : Integrable (f ∘ ⇑(MeasurableEquiv.piFinSuccAbove (fun x => Space) (Fin.last 7)).symm) volume
  rw [←m.integral_comp']
  --> ⊢ … ∧ ∫ (x : Space × (Fin 7 → Space)), f ((MeasurableEquiv.piFinSuccAbove (fun x => Space) (Fin.last 7)).symm x) ∂volume = …
  simp only [Function.comp_def,e] at i ⊢
  --> i : Integrable (fun x => f (sn x.2 x.1)) volume
  --> ⊢ … ∧ ∫ (x : Space × (Fin 7 → Space)), f (sn x.2 x.1) ∂volume = …
  exact ⟨i.integral_prod_left,integral_prod _ i⟩
def den {n} (E:ℝ) (f:Config n→ℝ) (x) := (∑ i,gradSqOf i f x)/2+(MM n).potential x*f x^2-E*f x^2
lemma iden {n} (E) {f:Config n→ℝ} (h:Test f) : Integrable (den E f) := by unfold den; /-> ⊢ Integrable (fun x => (∑ i, gradSqOf i f x) / 2 + (MM n).potential x * f x ^ 2 - E * f x ^ 2) volume -/ fun_prop
lemma eden {n} (E) {f:Config n→ℝ} (h:Test f) : ∫ x,den E f x=(MM n).energy f-E*∫ x,f x^2 := by
  rw [energy_eq (wM n) h.trial]
  --> ⊢ ∫ (x : Config n), den E f x = (∑ i, (∫ (x : Config n), gradSqOf i f x) / (2 * (MM n).mass i) + ∫ (x : Fin n → Space), (MM n).potential x * f x ^ 2) - E * ∫ (x : Config n), f x ^ 2
  have w : Integrable fun x=>(MM n).potential x*f x^2 := by fun_prop
  unfold den
  --> ⊢ ∫ (x : Config n), (∑ i, gradSqOf i f x) / 2 + (MM n).potential x * f x ^ 2 - E * f x ^ 2 = …
  rw [integral_sub (by fun_prop) (by fun_prop),integral_add (by fun_prop) w,integral_div,integral_finsetSum _ (fun i _=>(h.gradSqOf i).integrable)]
  --> ⊢ ((∑ i, ∫ (a : Config n), gradSqOf i f a) / 2 + ∫ (a : Fin n → Space), (MM n).potential a * f a ^ 2) - ∫ (a : Config n), E * f a ^ 2 = …
  simp (disch:=fun_prop) only [den,integral_sub,integral_add,integral_div,integral_const_mul,integral_finsetSum]
  --> ⊢ … - E * ∫ (a : Config n), f a ^ 2 = (… + ∫ (a : Fin n → Space), (MM n).potential a * f a ^ 2) - E * ∫ (a : Config n), f a ^ 2
  simp [molecule,Finset.sum_div]
lemma pden {n} {f:Config n→ℝ} (h:Test f) (p:Pauli 4 f) : 0≤∫ x,den (MM n).groundEnergy f x := by
  rw [eden _ h,sub_nonneg]; /-> ⊢ (MM n).groundEnergy * ∫ (x : Config n), f x ^ 2 ≤ (MM n).energy f -/ exact (regular_molecule _ _ _).le_groundEnergy_iff.1 le_rfl f h p
lemma pdl {X Y:Type} [NormedAddCommGroup X] [NormedSpace ℝ X] [NormedAddCommGroup Y] [NormedSpace ℝ Y]
    {f:Y→ℝ} (h:Test f) (L:X→Y) (d:Differentiable ℝ L) (x v w) (e:∀t:ℝ,L (x+t•v)=L x+t•w) : pd v (fun x=>f (L x)) x=pd w f (L x) := by
  unfold pd
  --> ⊢ (fderiv ℝ (fun x => f (L x)) x) v = (fderiv ℝ f (L x)) w
  rw [←DifferentiableAt.lineDeriv_eq_fderiv (f:=fun x=>f (L x)) (h.differentiable.comp d x),←h.differentiableAt.lineDeriv_eq_fderiv]
  --> ⊢ lineDeriv ℝ (fun x => f (L x)) x v = lineDeriv ℝ f (L x) w
  simp only [lineDeriv,e]
lemma bdd {X:Type} [NormedAddCommGroup X] [NormedSpace ℝ X] {f:X→ℝ} (h:Test f) : ∃R>0,∀x,f x≠0→‖x‖≤R := by
  obtain ⟨R,a,b⟩ := h.compact.isBounded.exists_pos_norm_le
  --> R : ℝ;  a : R > 0;  b : ∀ x ∈ tsupport f, ‖x‖ ≤ R
  exact ⟨R,a,fun x h=>b x (subset_tsupport _ h)⟩
lemma cpt {n} {f:Config n→ℝ} (R:ℝ) (p:0<R) (h:∀x,f x≠0→∀i,‖x i‖≤R) : HasCompactSupport f :=
  .of_support_subset_isCompact (isCompact_closedBall 0 R) fun x a=>mem_closedBall_zero_iff.2 ((pi_norm_le_iff_of_nonneg p.le).2 (h x a))
lemma trel {f:Config 8→ℝ} (h:Test f) (s:Equiv.Perm (Fin 8)) : Test fun x:Config 8=>f (x∘s) := by
  obtain ⟨R,a,b⟩ := bdd h
  --> R : ℝ;  a : R > 0;  b : ∀ (x : Config 8), f x ≠ 0 → ‖x‖ ≤ R
  refine ⟨h.smooth.comp (by unfold Function.comp; fun_prop),cpt R a fun x c i=>?_⟩
  --> x : Config 8;  c : f (x ∘ ⇑s) ≠ 0;  i : Fin 8  ⊢ ‖x i‖ ≤ R
  simpa using (norm_le_pi_norm _ (s.symm i)).trans (b _ c)
lemma erel {f:Config 8→ℝ} (h:Test f) (s:Equiv.Perm (Fin 8)) : (MM 8).energy (fun x=>f (x∘s))=(MM 8).energy f := by
  unfold Particles.energy
  --> ⊢ ∫ (x : Fin 8 → Space), kinetic (MM 8).mass (fun x => f (x ∘ ⇑s)) x + (MM 8).potential x * (fun x => f (x ∘ ⇑s)) x ^ 2 = ∫ (x : Fin 8 → Space), kinetic (MM 8).mass f x + (MM 8).potential x * f x ^ 2
  symm
  --> ⊢ … = ∫ (x : Fin 8 → Space), kinetic (MM 8).mass (fun x => f (x ∘ ⇑s)) x + (MM 8).potential x * (fun x => f (x ∘ ⇑s)) x ^ 2
  rw [←integral_relabel s]
  --> ⊢ ∫ (x : Config 8), kinetic (MM 8).mass f (x ∘ ⇑s) + (MM 8).potential (x ∘ ⇑s) * f (x ∘ ⇑s) ^ 2 = …
  congr 1; funext x
  --> x : Config 8
  --> ⊢ kinetic (MM 8).mass f (x ∘ ⇑s) + (MM 8).potential (x ∘ ⇑s) * f (x ∘ ⇑s) ^ 2 = kinetic (MM 8).mass (fun x => f (x ∘ ⇑s)) x + (MM 8).potential x * (fun x => f (x ∘ ⇑s)) x ^ 2
  rw [molecule_potential_comp,kinetic_eq,kinetic_eq]
  --> ⊢ ∑ i, gradSqOf i f (x ∘ ⇑s) / (2 * (MM 8).mass i) + (molecule 8 4 nuclei).potential x * f (x ∘ ⇑s) ^ 2 = ∑ i, gradSqOf i (fun x => f (x ∘ ⇑s)) x / (2 * (MM 8).mass i) + …
  congr 1
  --> ⊢ ∑ i, gradSqOf i f (x ∘ ⇑s) / (2 * (MM 8).mass i) = ∑ i, gradSqOf i (fun x => f (x ∘ ⇑s)) x / (2 * (MM 8).mass i)
  refine Fintype.sum_equiv s _ _ fun i=>?_
  --> i : Fin 8
  --> ⊢ gradSqOf i f (x ∘ ⇑s) / (2 * (MM 8).mass i) = gradSqOf (s i) (fun x => f (x ∘ ⇑s)) x / (2 * (MM 8).mass (s i))
  simp only [gradSqOf,pd_relabel,molecule]
def one (f:Config 8→ℝ) (i) := (∫ x,gradSqOf i f x)/2+∫ x,vv (x i)*f x^2
def Rem (f:Config 8→ℝ) (i) := (MM 7).groundEnergy*(∫ x,f x^2)+one f i+(∫ x,rep i x*f x^2)≤(MM 8).energy f
lemma rem7 {f:Config 8→ℝ} (h:Test f) (p:Pauli 4 f) : Rem f 7 := by
  have I := iden (MM 7).groundEnergy h
  --> I : Integrable (den (MM 7).groundEnergy f) volume
  have : 0≤∫ x,den (MM 7).groundEnergy f x-(gradSqOf 7 f x/2+vv (x 7)*f x^2+rep 7 x*f x^2) := by
    rw [(fub (by fun_prop)).2]
    --> ⊢ 0 ≤ ∫ (y : Space) (z : Config 7), den (MM 7).groundEnergy f (sn z y) - (gradSqOf 7 f (sn z y) / 2 + vv (sn z y 7) * f (sn z y) ^ 2 + rep 7 (sn z y) * f (sn z y) ^ 2)
    refine integral_nonneg fun y=>?_
    --> y : Space  ⊢ 0 y ≤ ∫ (z : Config 7), …
    have c : ContDiff ℝ (⊤:ℕ∞) (sn · y) := contDiff_pi.2 fun i=>by fin_cases i <;> simp [sn] <;> fun_prop
    obtain ⟨R,a,b⟩ := bdd h
    --> R : ℝ;  a : R > 0;  b : ∀ (x : Config 8), f x ≠ 0 → ‖x‖ ≤ R
    have t : Test fun z=>f (sn z y) := ⟨h.smooth.comp c,cpt R a fun x c i=>by
      --> x : Config 7;  c : f (sn x y) ≠ 0;  i : Fin 7  ⊢ ‖x i‖ ≤ R
      have := (norm_le_pi_norm _ i.castSucc).trans (b _ c)
      --> this : ‖sn x y i.castSucc‖ ≤ R
      fin_cases i <;> exact this⟩
    refine (pden t fun i j n s z=>?_).trans_eq ?_
    --> i j : Fin 7;  n : i ≠ j;  s : ↑i < 4 ↔ ↑j < 4;  z : Fin 7 → Space
    --> ⊢ f (sn (z ∘ ⇑(Equiv.swap i j)) y) = -f (sn z y)
    · rw [←p i.castSucc j.castSucc (by simpa) s]
      --> ⊢ f (sn (z ∘ ⇑(Equiv.swap i j)) y) = f (sn z y ∘ ⇑(Equiv.swap i.castSucc j.castSucc))
      beta_reduce; congr 1; funext k
      --> k : Fin 8  ⊢ sn (z ∘ ⇑(Equiv.swap i j)) y k = (sn z y ∘ ⇑(Equiv.swap i.castSucc j.castSucc)) k
      have e (z:Config 7) (k:Fin 7) : sn z y k.castSucc=z k := congrFun (isn z y) k
      refine Fin.lastCases ?_ (fun k=>?_) k
      --> ⊢ sn (z ∘ ⇑(Equiv.swap i j)) y (Fin.last 7) = (sn z y ∘ ⇑(Equiv.swap i.castSucc j.castSucc)) (Fin.last 7)
      · rw [Function.comp_apply,Equiv.swap_apply_of_ne_of_ne (Fin.castSucc_lt_last _).ne' (Fin.castSucc_lt_last _).ne']; /-> ⊢ sn (z ∘ ⇑(Equiv.swap i j)) y (Fin.last 7) = sn z y (Fin.last 7) -/ rfl
      --> k : Fin 7
      --> ⊢ sn (z ∘ ⇑(Equiv.swap i j)) y k.castSucc = (sn z y ∘ ⇑(Equiv.swap i.castSucc j.castSucc)) k.castSucc
      · simp only [Function.comp_apply,(Fin.castSucc_injective 7).swap_apply,e]
    --> ⊢ ∫ (x : Config 7), den (MM 7).groundEnergy (fun z => f (sn z y)) x = …
    congr 1; funext z
    --> z : Config 7  ⊢ den (MM 7).groundEnergy (fun z => f (sn z y)) z = …
    have e (i:Fin 7) : gradSqOf i (fun z=>f (sn z y)) z=gradSqOf i.castSucc f (sn z y) := by
      refine Finset.sum_congr rfl fun k _=>?_
      --> k : Fin 3;  x✝ : k ∈ Finset.univ
      --> ⊢ pd (unitOf i k) (fun z => f (sn z y)) z ^ 2 = pd (unitOf i.castSucc k) f (sn z y) ^ 2
      rw [pdl h (sn · y) (c.differentiable (by simp)) z _ (unitOf i.castSucc k)]
      --> ⊢ ∀ (t : ℝ), sn (z + t • unitOf i k) y = sn z y + t • unitOf i.castSucc k
      intro t; funext j
      --> t : ℝ;  j : Fin 8  ⊢ sn (z + t • unitOf i k) y j = (sn z y + t • unitOf i.castSucc k) j
      refine Fin.lastCases ?_ (fun j=>?_) j
      --> ⊢ sn (z + t • unitOf i k) y (Fin.last 7) = (sn z y + t • unitOf i.castSucc k) (Fin.last 7)
      · fin_cases i <;> simp [unitOf]
      --> j : Fin 7  ⊢ sn (z + t • unitOf i k) y j.castSucc = (sn z y + t • unitOf i.castSucc k) j.castSucc
      · have e (z:Config 7) : sn z y j.castSucc=z j := congrFun (isn z y) j
        simp [e,unitOf,Pi.single_apply]
    simp only [den,e,pot,isn,Fin.sum_univ_castSucc (n:=7),show Fin.last 7=7 from rfl]; /-> ⊢ (∑ x, gradSqOf x.castSucc f (sn z y)) / 2 + (MM 7).potential z * f (sn z y) ^ 2 - (MM 7).groundEnergy * f (sn z y) ^ 2 = (∑ i, gradSqOf i.castSucc f (sn z y) + gradSqOf 7 f (sn z y)) / 2 + ((MM 7).potential z + vv (sn z y 7) + rep 7 (sn z y)) * f (sn z y) ^ 2 - (MM 7).groundEnergy * f (sn z y) ^ 2 - … -/ ring
  rw [integral_sub I (by fun_prop),eden _ h] at this
  --> this : 0 ≤ ((MM 8).energy f - (MM 7).groundEnergy * ∫ (x : Config 8), f x ^ 2) - ∫ (a : Config 8), gradSqOf 7 f a / 2 + vv (a 7) * f a ^ 2 + rep 7 a * f a ^ 2
  simp (disch:=fun_prop) only [integral_add,integral_div] at this
  --> this : 0 ≤ … - (((∫ (a : Config 8), gradSqOf 7 f a) / 2 + ∫ (a : Config 8), vv (a 7) * f a ^ 2) + ∫ (a : Config 8), rep 7 a * f a ^ 2)
  unfold Rem one; /-> ⊢ ((MM 7).groundEnergy * ∫ (x : Config 8), f x ^ 2) + ((∫ (x : Config 8), gradSqOf 7 f x) / 2 + ∫ (x : Config 8), vv (x 7) * f x ^ 2) + ∫ (x : Config 8), rep 7 x * f x ^ 2 ≤ (MM 8).energy f -/ linarith
lemma remi {f:Config 8→ℝ} (h:Test f) (p:Pauli 4 f) (i) : Rem f i := by
  obtain ⟨s,a,b⟩ : ∃s:Equiv.Perm (Fin 8),s i=7 ∧ ∀j k,((s j).val<4↔(s k).val<4)→(j.val<4↔k.val<4) :=
    ⟨if i.val<4 then (Equiv.swap i 0).trans Fin.revPerm else Equiv.swap i 7,by revert i; /-> ⊢ ∀ (i : Fin 8), (if ↑i < 4 then Equiv.trans (Equiv.swap i 0) Fin.revPerm else Equiv.swap i 7) i = 7 ∧ ∀ (j k : Fin 8), (↑((if ↑i < 4 then Equiv.trans (Equiv.swap i 0) Fin.revPerm else Equiv.swap i 7) j) < 4 ↔ ↑((if ↑i < 4 then Equiv.trans (Equiv.swap i 0) Fin.revPerm else Equiv.swap i 7) k) < 4) → (↑j < 4 ↔ ↑k < 4) -/ decide⟩
  have := rem7 (trel h s) (by
    --> ⊢ Pauli 4 fun x => f (x ∘ ⇑s)
    intro j k n e x
    --> j k : Fin 8;  n : j ≠ k;  e : ↑j < 4 ↔ ↑k < 4;  x : Fin 8 → Space
    --> ⊢ (fun x => f (x ∘ ⇑s)) (x ∘ ⇑(Equiv.swap j k)) = -(fun x => f (x ∘ ⇑s)) x
    obtain ⟨j,rfl⟩ := s.surjective j
    --> n : s j ≠ k;  e : ↑(s j) < 4 ↔ ↑k < 4
    --> ⊢ (fun x => f (x ∘ ⇑s)) (x ∘ ⇑(Equiv.swap (s j) k)) = -(fun x => f (x ∘ ⇑s)) x
    obtain ⟨k,rfl⟩ := s.surjective k
    --> n : s j ≠ s k;  e : ↑(s j) < 4 ↔ ↑(s k) < 4
    --> ⊢ (fun x => f (x ∘ ⇑s)) (x ∘ ⇑(Equiv.swap (s j) (s k))) = -(fun x => f (x ∘ ⇑s)) x
    rw [←p j k (by simpa using n) (b _ _ e)]
    --> ⊢ (fun x => f (x ∘ ⇑s)) (x ∘ ⇑(Equiv.swap (s j) (s k))) = f ((x ∘ ⇑s) ∘ ⇑(Equiv.swap j k))
    simp only [Function.comp_def,s.injective.swap_apply])
  --> this : Rem (fun x => f (x ∘ ⇑s)) 7
  unfold Rem one at *
  --> this : ((MM 7).groundEnergy * ∫ (x : Config 8), (fun x => f (x ∘ ⇑s)) x ^ 2) + ((∫ (x : Config 8), gradSqOf 7 (fun x => f (x ∘ ⇑s)) x) / 2 + ∫ (x : Config 8), vv (x 7) * (fun x => f (x ∘ ⇑s)) x ^ 2) + ∫ (x : Config 8), rep 7 x * (fun x => f (x ∘ ⇑s)) x ^ 2 ≤ (MM 8).energy fun x => f (x ∘ ⇑s)
  --> ⊢ ((MM 7).groundEnergy * ∫ (x : Config 8), f x ^ 2) + ((∫ (x : Config 8), gradSqOf i f x) / 2 + ∫ (x : Config 8), vv (x i) * f x ^ 2) + ∫ (x : Config 8), rep i x * f x ^ 2 ≤ (MM 8).energy f
  rw [erel h,←a] at this
  --> this : … + ((∫ (x : Config 8), gradSqOf (s i) (fun x => f (x ∘ ⇑s)) x) / 2 + ∫ (x : Config 8), vv (x (s i)) * (fun x => f (x ∘ ⇑s)) x ^ 2) + ∫ (x : Config 8), rep (s i) x * (fun x => f (x ∘ ⇑s)) x ^ 2 ≤ (MM 8).energy f
  rw [←integral_relabel s (fun x=>f x^2),←integral_relabel s (gradSqOf i f),←integral_relabel s (fun x=>vv _*_),←integral_relabel s (fun x=>rep i x*_)]
  --> ⊢ ((MM 7).groundEnergy * ∫ (x : Config 8), f (x ∘ ⇑s) ^ 2) + ((∫ (x : Config 8), gradSqOf i f (x ∘ ⇑s)) / 2 + ∫ (x : Config 8), vv ((x ∘ ⇑s) i) * f (x ∘ ⇑s) ^ 2) + ∫ (x : Config 8), rep i (x ∘ ⇑s) * f (x ∘ ⇑s) ^ 2 ≤ (MM 8).energy f
  have e (x:Config 8) : rep i (x∘s)=rep (s i) x := Fintype.sum_equiv s _ _ fun _=>rfl
  simpa only [e,gradSqOf,pd_relabel,Function.comp_apply] using this
lemma dsub (E) {f g:Config 8→ℝ} (a:Test f) (b:Test g) (h:∀x,f x*g x=0) :
    ∫ x,den E (fun x=>f x-g x) x=(∫ x,den E f x)+∫ x,den E g x := by
  have L {f g:Config 8→ℝ} (a:Test f) (b:Test g) (h:∀x,f x*g x=0) (v x) : g x*pd v f x=0 := by
    have := pd_mul (v:=v) (a.differentiable x) (b.differentiable x)
    --> this : pd v (fun y => f y * g y) x = pd v f x * g x + f x * pd v g x
    simp only [h,pd_const] at this
    --> this : 0 = pd v f x * g x + f x * pd v g x
    rcases mul_eq_zero.1 (h x) with e|e <;> simp only [e] at this ⊢ <;> linarith
  rw [←integral_add (iden E a) (iden E b)]; congr 1; funext x
  --> x : Config 8  ⊢ den E (fun x => f x - g x) x = den E f x + den E g x
  have e (v) : pd v (fun x=>f x-g x) x^2=pd v f x^2+pd v g x^2 := by
    simp (disch:=fun_prop) only [pd_sub]
    --> ⊢ (pd v f x - pd v g x) ^ 2 = pd v f x ^ 2 + pd v g x ^ 2
    linarith [L b (a.pd v) (L a b h v) v x]
  simp only [den,gradSqOf,e,Finset.sum_add_distrib]
  --> ⊢ (∑ x_1, ∑ x_2, pd (unitOf x_1 x_2) f x ^ 2 + ∑ x_1, ∑ x_2, pd (unitOf x_1 x_2) g x ^ 2) / 2 + (MM 8).potential x * (f x - g x) ^ 2 - E * (f x - g x) ^ 2 = (∑ x_1, ∑ x_2, pd (unitOf x_1 x_2) f x ^ 2) / 2 + (MM 8).potential x * f x ^ 2 - E * f x ^ 2 + ((∑ x_1, ∑ x_2, pd (unitOf x_1 x_2) g x ^ 2) / 2 + (MM 8).potential x * g x ^ 2 - E * g x ^ 2)
  linear_combination (2*E-2*(MM 8).potential x)*h x
lemma far (R ε:ℝ) (r:0<R) (e:0<ε) : ∃g:Space→ℝ,Test g ∧ (∫ y,gradSq g y)<ε*(∫ y,g y^2) ∧ ∀y,g y≠0→R≤‖y‖ := by
  let b : ContDiffBump (0:Space) := ⟨1,2,by norm_num,by norm_num⟩
  have h : Test b := ⟨b.contDiff,b.hasCompactSupport⟩
  have p : 0<∫ y,b y^2 := (h.pow 2).continuous.integral_pos_of_hasCompactSupport_nonneg_nonzero (x:=0) (h.pow 2).compact (fun _=>sq_nonneg _) (by rw [b.one_of_mem_closedBall (by simp [b])]; /-> ⊢ 1 ^ 2 ≠ 0 -/ simp)
  have u : ∀ᶠ t:ℝ in nhds 0,t^2*(∫ y,gradSq b y)<ε*∫ y,b y^2 := ContinuousAt.eventually_lt (by fun_prop) (by fun_prop) (by simpa using mul_pos e p)
  have v : ∀ᶠ t:ℝ in nhds 0,t*R<1 := ContinuousAt.eventually_lt (by fun_prop) (by fun_prop) (by simp)
  obtain ⟨t,t0,u,v⟩ := (u.and v).exists_gt
  --> t : ℝ;  t0 : 0 < t;  u : t ^ 2 * ∫ (y : Space), gradSq (↑b) y < ε * ∫ (y : Space), ↑b y ^ 2
  --> v : t * R < 1
  obtain ⟨B,B0,k⟩ := bdd h
  --> B : ℝ;  B0 : B > 0;  k : ∀ (x : Space), ↑b x ≠ 0 → ‖x‖ ≤ B
  obtain ⟨a,ha⟩ := exists_norm_eq Space (show 0≤B+1 by linarith)
  --> a : Space;  ha : ‖a‖ = B + 1
  have S := similarity₁ (.refl ℝ _) a t0
  --> S : ∀ (f : Space → ℝ), ∫ (y : Space), f (t • (LinearIsometryEquiv.refl ℝ Space) y + a) = (∫ (y : Space), f y) / t ^ 3 ∧ (Test f → Test fun y => f (t • (LinearIsometryEquiv.refl ℝ Space) y + a)) ∧ ∀ (y : Space), gradSq (fun y => f (t • (LinearIsometryEquiv.refl ℝ Space) y + a)) y = t ^ 2 * gradSq f (t • (LinearIsometryEquiv.refl ℝ Space) y + a)
  refine ⟨_,(S b).2.1 h,?_,fun y n=>?_⟩
  --> ⊢ ∫ (y : Space), gradSq (fun y => ↑b (t • (LinearIsometryEquiv.refl ℝ Space) y + a)) y < ε * ∫ (y : Space), ↑b (t • (LinearIsometryEquiv.refl ℝ Space) y + a) ^ 2
  · simp only [(S b).2.2,integral_const_mul]
    --> ⊢ t ^ 2 * ∫ (a_1 : Space), gradSq (↑b) (t • (LinearIsometryEquiv.refl ℝ Space) a_1 + a) < …
    rw [(S (gradSq b)).1,(S fun y=>b y^2).1,←mul_div_assoc,←mul_div_assoc]; /-> ⊢ (t ^ 2 * ∫ (y : Space), gradSq (↑b) y) / t ^ 3 < (ε * ∫ (y : Space), ↑b y ^ 2) / t ^ 3 -/ gcongr
  --> y : Space;  n : ↑b (t • (LinearIsometryEquiv.refl ℝ Space) y + a) ≠ 0
  · have k : ‖t•y+a‖≤B := k _ n
    have := norm_sub_le (t•y+a) (t•y)
    --> this : ‖t • y + a - t • y‖ ≤ ‖t • y + a‖ + ‖t • y‖
    simp [norm_smul,abs_of_pos t0] at this
    --> this : ‖a‖ ≤ ‖t • y + a‖ + t * ‖y‖
    nlinarith
def pr (f:Config 7→ℝ) (g:Space→ℝ) (x:Config 8) := f (ini x)*g (x 7)
set_option maxHeartbeats 2000000 in
lemma pw {f} (g) (p:Pauli 4 f) : Pauli 4 fun x=>pr f g x-pr f g (x∘Equiv.swap 4 7)-pr f g (x∘Equiv.swap 5 7)-pr f g (x∘Equiv.swap 6 7) := by
  obtain ⟨G,e⟩ : ∃G:Space→Space→Space→Space→Space→Space→Space→ℝ,∀x,f x=G (x 0) (x 1) (x 2) (x 3) (x 4) (x 5) (x 6) :=
    ⟨fun a b c d e h i=>f ![a,b,c,d,e,h,i],fun x=>congrArg f (by funext i; /-> x : Fin 7 → Space;  i : Fin 7  ⊢ x i = ![x 0, x 1, x 2, x 3, x 4, x 5, x 6] i -/ fin_cases i <;> rfl)⟩
  have q := fun i j n s a b c d e h k=>p i j n s ![a,b,c,d,e,h,k]
  --> q : ∀ (i j : Fin 7), i ≠ j → (↑i < 4 ↔ ↑j < 4) → ∀ (a b c d e h k : Space), f (![a, b, c, d, e, h, k] ∘ ⇑(Equiv.swap i j)) = -f ![a, b, c, d, e, h, k]
  have a := q 0 1 (by decide) (by decide)
  --> a : ∀ (a b c d e h k : Space), f (![a, b, c, d, e, h, k] ∘ ⇑(Equiv.swap 0 1)) = -f ![a, b, c, d, e, h, k]
  have b := q 1 2 (by decide) (by decide)
  --> b : ∀ (a b c d e h k : Space), f (![a, b, c, d, e, h, k] ∘ ⇑(Equiv.swap 1 2)) = -f ![a, b, c, d, e, h, k]
  have c := q 2 3 (by decide) (by decide)
  --> c : ∀ (a b c d e h k : Space), f (![a, b, c, d, e, h, k] ∘ ⇑(Equiv.swap 2 3)) = -f ![a, b, c, d, e, h, k]
  have d := q 4 5 (by decide) (by decide)
  --> d : ∀ (a b c d e h k : Space), f (![a, b, c, d, e, h, k] ∘ ⇑(Equiv.swap 4 5)) = -f ![a, b, c, d, e, h, k]
  have k := q 5 6 (by decide) (by decide)
  --> k : ∀ (a b c d e h k : Space), f (![a, b, c, d, e, h, k] ∘ ⇑(Equiv.swap 5 6)) = -f ![a, b, c, d, e, h, k]
  simp [e,Equiv.swap_apply_def] at a b c d k
  --> a : ∀ (a b c d e h k : Space), G b a c d e h k = -G a b c d e h k
  --> b : ∀ (a b c d e h k : Space), G a c b d e h k = -G a b c d e h k
  --> c : ∀ (a b c d e h k : Space), G a b d c e h k = -G a b c d e h k
  --> d : ∀ (a b c d e h k : Space), G a b c d h e k = -G a b c d e h k
  --> k : ∀ (a b c d e h k : Space), G a b c d e k h = -G a b c d e h k
  clear q p
  intro i j n s x
  --> i j : Fin 8;  n : i ≠ j;  s : ↑i < 4 ↔ ↑j < 4;  x : Fin 8 → Space
  --> ⊢ (fun x => …) (x ∘ ⇑(Equiv.swap i j)) = -(fun x => pr f g x - pr f g (x ∘ ⇑(Equiv.swap 4 7)) - pr f g (x ∘ ⇑(Equiv.swap 5 7)) - pr f g (x ∘ ⇑(Equiv.swap 6 7))) x
  fin_cases i <;> fin_cases j <;> simp at n s <;> simp [pr,e,ini,Equiv.swap_apply_def] <;> clear e <;> grind (ematch:=12) (gen:=12)
set_option maxHeartbeats 2000000 in
lemma low : (MM 8).groundEnergy≤(MM 7).groundEnergy := by
  refine (regular_molecule 7 _ _).le_groundEnergy_iff_states.2 fun f ⟨s,c,p,n⟩=>le_of_forall_pos_le_add fun ε e=>?_
  --> f : (Fin 7 → Space) → ℝ;  x✝ : (molecule 7 4 nuclei).IsState f;  s : ContDiff ℝ (↑⊤) f
  --> c : HasCompactSupport f;  p : (molecule 7 4 nuclei).Allowed f;  n : ∫ (x : Fin 7 → Space), f x ^ 2 = 1
  --> ε : ℝ;  e : 0 < ε  ⊢ (MM 8).groundEnergy ≤ (molecule 7 4 nuclei).energy f + ε
  have h : Test f := ⟨s,c⟩
  obtain ⟨R,r,b⟩ := bdd h
  --> R : ℝ;  r : R > 0;  b : ∀ (x : Fin 7 → Space), f x ≠ 0 → ‖x‖ ≤ R
  have e' : 0<16/ε := by positivity
  obtain ⟨g,t,k,d⟩ := far (R+16/ε) ε (by positivity) e
  --> g : Space → ℝ;  t : Test g;  k : ∫ (y : Space), gradSq g y < ε * ∫ (y : Space), g y ^ 2
  --> d : ∀ (y : Space), g y ≠ 0 → R + 16 / ε ≤ ‖y‖
  obtain ⟨B,B0,bb⟩ := bdd t
  --> B : ℝ;  B0 : B > 0;  bb : ∀ (x : Space), g x ≠ 0 → ‖x‖ ≤ B
  have S (x) (a:pr f g x≠0) (i:Fin 8) (n:i≠7) : ‖x i‖≤R := by
    obtain ⟨j,rfl⟩ := Fin.exists_castSucc_eq.2 n
    --> j : Fin 7;  n : j.castSucc ≠ 7  ⊢ ‖x j.castSucc‖ ≤ R
    exact (norm_le_pi_norm (ini x) j).trans (b _ (left_ne_zero_of_mul a))
  have di : Differentiable ℝ ini := by unfold ini; /-> ⊢ Differentiable ℝ fun x i => x i.castSucc -/ fun_prop
  have T : Test (pr f g) := ⟨(s.comp (by unfold ini; fun_prop)).mul (t.smooth.comp (by fun_prop)),cpt (R+B) (by positivity) fun x a i=>by
    --> x : Config 8;  a : pr f g x ≠ 0;  i : Fin 8  ⊢ ‖x i‖ ≤ R + B
    by_cases q:i=7
    --> q : i = 7
    · rw [q]; /-> ⊢ ‖x 7‖ ≤ R + B -/ linarith [bb _ (right_ne_zero_of_mul a)]
    --> q : ¬i = 7
    · linarith [S x a i q]⟩
  have D (i j:Fin 8) (n:i≠j) (x:Config 8) : pr f g (x∘Equiv.swap i 7)*pr f g (x∘Equiv.swap j 7)=0 := by
    by_contra a
    --> a : ¬pr f g (x ∘ ⇑(Equiv.swap i 7)) * pr f g (x ∘ ⇑(Equiv.swap j 7)) = 0  ⊢ False
    have u := S _ (left_ne_zero_of_mul a) (Equiv.swap i 7 j) (by simpa [Equiv.swap_apply_eq_iff] using n.symm)
    --> u : ‖(x ∘ ⇑(Equiv.swap i 7)) ((Equiv.swap i 7) j)‖ ≤ R
    have v := d _ (right_ne_zero_of_mul (right_ne_zero_of_mul a))
    --> v : R + 16 / ε ≤ ‖(x ∘ ⇑(Equiv.swap j 7)) 7‖
    simp at u v; /-> u : ‖x j‖ ≤ R;  v : R + 16 / ε ≤ ‖x j‖ -/ linarith
  have D7 := D 7
  --> D7 : ∀ (j : Fin 8), 7 ≠ j → ∀ (x : Config 8), pr f g (x ∘ ⇑(Equiv.swap 7 7)) * pr f g (x ∘ ⇑(Equiv.swap j 7)) = 0
  simp only [Equiv.swap_self,Equiv.coe_refl,Function.comp_id] at D7
  --> D7 : ∀ (j : Fin 8), 7 ≠ j → ∀ (x : Config 8), pr f g x * pr f g (x ∘ ⇑(Equiv.swap j 7)) = 0
  have U (i) := trel T (Equiv.swap i 7)
  --> U : ∀ (i : Fin 8), Test fun x => pr f g (x ∘ ⇑(Equiv.swap i 7))
  have P := pden (((T.sub (U 4)).sub (U 5)).sub (U 6)) (pw g p)
  --> P : 0 ≤ ∫ (x : Config 8), den (MM 8).groundEnergy (fun x => pr f g x - pr f g (x ∘ ⇑(Equiv.swap 4 7)) - pr f g (x ∘ ⇑(Equiv.swap 5 7)) - pr f g (x ∘ ⇑(Equiv.swap 6 7))) x
  generalize (MM 8).groundEnergy=E at *
  --> E : ℝ;  P : 0 ≤ ∫ (x : Config 8), den E … x  ⊢ E ≤ (molecule 7 4 nuclei).energy f + ε
  have Q (i) : ∫ x,den E (fun x=>pr f g (x∘Equiv.swap i 7)) x=∫ x,den E (pr f g) x := by
    rw [eden _ (U i),eden _ T,erel T,integral_relabel _ fun x=>pr f g x^2]
  rw [dsub E ((T.sub (U 4)).sub (U 5)) (U 6) (fun x=>by linarith [D7 6 (by decide) x,D 4 6 (by decide) x,D 5 6 (by decide) x]),
    dsub E (T.sub (U 4)) (U 5) (fun x=>by linarith [D7 5 (by decide) x,D 4 5 (by decide) x]),dsub E T (U 4) (D7 4 (by decide)),Q,Q,Q] at P
  --> P : 0 ≤ (((∫ (x : Config 8), den E (pr f g) x) + ∫ (x : Config 8), den E (pr f g) x) + ∫ (x : Config 8), den E (pr f g) x) + ∫ (x : Config 8), den E (pr f g) x
  have G (i k x) : pd (unitOf i k) (pr f g) x=pd (ini (unitOf i k)) f (ini x)*g (x 7)+f (ini x)*if 7=i then pd (unit k) g (x 7) else 0 := by
    unfold pr
    --> ⊢ pd (unitOf i k) (fun x => f (ini x) * g (x 7)) x = …
    rw [pd_mul (f:=fun x=>f (ini x)) (g:=fun x=>g (x 7)) (h.differentiable.comp di x) (t.differentiable.comp (differentiable_apply 7) x),pd_particle _ _ _ t.differentiableAt,pdl h ini di x (unitOf i k) (ini (unitOf i k)) fun _=>rfl]
  have G1 (i:Fin 7) (x) : gradSqOf i.castSucc (pr f g) x=gradSqOf i f (ini x)*g (x 7)^2 := by
    have a (k) : ini (unitOf i.castSucc k)=unitOf i k := by funext j; /-> j : Fin 7  ⊢ ini (unitOf i.castSucc k) j = unitOf i k j -/ simp [ini,unitOf,Pi.single_apply]
    have b : 7≠i.castSucc := (Fin.castSucc_lt_last i).ne'
    simp [gradSqOf,G,a,b,mul_pow,Finset.sum_mul]
  have G2 (x) : gradSqOf (Fin.last 7) (pr f g) x=f (ini x)^2*gradSq g (x 7) := by
    have a (k) : ini (unitOf 7 k)=0 := by funext j; /-> j : Fin 7  ⊢ ini (unitOf 7 k) j = 0 j -/ fin_cases j <;> rfl
    have b (x) : pd 0 f x=0 := by simp [pd]
    simp [gradSqOf,gradSq,G,a,b,mul_pow,Finset.mul_sum]
  have V (x) : (vv (x 7)+rep 7 x)*pr f g x^2≤ε/2*pr f g x^2 := by
    by_cases a:pr f g x=0
    --> a : pr f g x = 0
    · simp [a]
    --> a : ¬pr f g x = 0
    gcongr
    --> ⊢ vv (x 7) + rep 7 x ≤ ε / 2
    have u : vv (x 7)≤0 := by simp only [vv,nuclei,List.map,List.sum_cons,List.sum_nil,neg_nonpos]; /-> ⊢ 0 ≤ 14 / ‖x 7 - !₂[0, 0, -0.367]‖ + (7 / ‖x 7 - !₂[0, 0, 0.733]‖ + 0) -/ positivity
    have v : rep 7 x≤∑ _:Fin 8,ε/16 := Finset.sum_le_sum fun j _=>by
      --> j : Fin 8;  x✝ : j ∈ Finset.univ  ⊢ 1 / ‖x 7 - x j‖ ≤ ε / 16
      by_cases q:j=7
      --> q : j = 7
      · simp [q]; /-> ⊢ 0 ≤ ε / 16 -/ positivity
      --> q : ¬j = 7
      rw [←one_div_div 16 ε]
      --> ⊢ 1 / ‖x 7 - x j‖ ≤ 1 / (16 / ε)
      apply one_div_le_one_div_of_le e'
      --> ⊢ 16 / ε ≤ ‖x 7 - x j‖
      linarith [S x a j q,d _ (right_ne_zero_of_mul a),norm_sub_norm_le (x 7) (x j)]
    --> v : rep 7 x ≤ ∑ x, ε / 16
    simp at v; /-> v : rep 7 x ≤ 8 * (ε / 16) -/ linarith
  have I := iden E h
  --> I : Integrable (den E f) volume
  have F := fub (iden E T)
  --> F : Integrable (fun y => ∫ (z : Config 7), den E (pr f g) (sn z y)) volume ∧ ∫ (x : Config 8), den E (pr f g) x = ∫ (y : Space) (z : Config 7), den E (pr f g) (sn z y)
  by_contra! con
  --> con : (molecule 7 4 nuclei).energy f + ε < E  ⊢ False
  have ii (y) : Integrable (fun z=>den E f z*g y^2+f z^2*(gradSq g y/2+ε/2*g y^2)) := by fun_prop
  have W : ∫ x,den E (pr f g) x≤∫ y,((MM 7).energy f-E)*g y^2+(gradSq g y/2+ε/2*g y^2) := by
    rw [F.2]
    --> ⊢ ∫ (y : Space) (z : Config 7), den E (pr f g) (sn z y) ≤ …
    refine integral_mono F.1 (by fun_prop) fun y=>?_
    --> y : Space  ⊢ ∫ (z : Config 7), den E (pr f g) (sn z y) ≤ …
    have eq (z) : den E (pr f g) (sn z y)=den E f z*g y^2+f z^2*(gradSq g y/2)+(vv y+rep 7 (sn z y))*f z^2*g y^2 := by
      simp only [den,Fin.sum_univ_castSucc (n:=7),G1,G2,pot,isn,sn7,pr,←Finset.sum_mul]; /-> ⊢ ((∑ i, gradSqOf i f z) * g y ^ 2 + f z ^ 2 * gradSq g y) / 2 + ((MM 7).potential z + vv y + rep 7 (sn z y)) * (f z * g y) ^ 2 - E * (f z * g y) ^ 2 = ((∑ i, gradSqOf i f z) / 2 + (MM 7).potential z * f z ^ 2 - E * f z ^ 2) * g y ^ 2 + f z ^ 2 * (gradSq g y / 2) + … -/ ring
    have w : Weight fun z=>rep 7 (sn z y) := by
      have e (z:Config 7) (k:Fin 7) : sn z y k.castSucc=z k := congrFun (isn z y) k
      simp only [rep,Fin.sum_univ_castSucc (n:=7),e,show Fin.last 7=7 from rfl,sn7,norm_sub_rev y]; /-> ⊢ Weight fun z => ∑ x, 1 / ‖z x - y‖ + 1 / ‖y - y‖ -/ fun_prop
    refine (integral_mono (by simp only [eq]; fun_prop) (ii y) fun z=>?_).trans_eq ?_
    --> z : Config 7
    --> ⊢ den E (pr f g) (sn z y) ≤ den E f z * g y ^ 2 + f z ^ 2 * (gradSq g y / 2 + ε / 2 * g y ^ 2)
    · have := V (sn z y)
      --> this : (vv (sn z y 7) + rep 7 (sn z y)) * pr f g (sn z y) ^ 2 ≤ ε / 2 * pr f g (sn z y) ^ 2
      simp only [pr,isn,sn7] at this
      --> this : (vv y + rep 7 (sn z y)) * (f z * g y) ^ 2 ≤ ε / 2 * (f z * g y) ^ 2
      simp only [eq]; /-> ⊢ den E f z * g y ^ 2 + f z ^ 2 * (gradSq g y / 2) + (vv y + rep 7 (sn z y)) * f z ^ 2 * g y ^ 2 ≤ … -/ linarith
    --> ⊢ ∫ (x : Config 7), den E f x * g y ^ 2 + f x ^ 2 * (gradSq g y / 2 + ε / 2 * g y ^ 2) = …
    · rw [integral_add (I.mul_const _) (by fun_prop),integral_mul_const,integral_mul_const,eden E h,n]; /-> ⊢ ((MM 7).energy f - E * 1) * g y ^ 2 + 1 * (gradSq g y / 2 + ε / 2 * g y ^ 2) = … -/ simp
  simp (disch:=fun_prop) only [integral_add,integral_const_mul,integral_div] at W
  --> W : ∫ (x : Config 8), den E (pr f g) x ≤ (((MM 7).energy f - E) * ∫ (a : Space), g a ^ 2) + ((∫ (a : Space), gradSq g a) / 2 + ε / 2 * ∫ (a : Space), g a ^ 2)
  have : 0≤∫ y,g y^2 := by positivity
  change (MM 7).energy f+ε<E at con
  nlinarith
end
end

-- Module B
def B.Facts : Prop :=
  (∀ «i» : ℕ, «i» < (4000000 : ℕ) → ((Numerics.«FF» (((Nat.cast «i» : ℝ)) / (40000 : ℝ)) ((((Nat.cast «i» : ℝ)) + (1 : ℝ)) / (40000 : ℝ))) ≤ (0 : ℝ))) ∧
  True
section
noncomputable section
open QM Numerics Real
lemma th0 (r) : 0≤th r := by unfold th; /-> ⊢ 0 ≤ min (max (1.897 * (r - 1e-2)) 0) (π / 2) -/ positivity
lemma th1 (r) : th r≤π/2 := min_le_right _ _
lemma sm {a b} (h:a≤b) : sin (th a)^2≤ sin (th b)^2 := by
  have := pi_pos
  --> this : 0 < π
  refine pow_le_pow_left₀ (sin_nonneg_of_nonneg_of_le_pi (th0 _) (by linarith [th1 a])) (sin_le_sin_of_le_of_le_pi_div_two (by linarith [th0 a]) (th1 _) ?_) 2
  --> ⊢ th a ≤ th b
  unfold th; /-> ⊢ min (max (1.897 * (a - 1e-2)) 0) (π / 2) ≤ min (max (1.897 * (b - 1e-2)) 0) (π / 2) -/ gcongr
lemma g0 (r) : 0≤gg r := sqrt_nonneg _
lemma g2 (r) : gg r^2=0.5615/(0.5615^2+r^2) := sq_sqrt (by positivity)
lemma gm {a b} (p:0≤a) (h:a≤b) : gg b≤gg a := by unfold gg; /-> ⊢ √(0.5615 / (0.5615 ^ 2 + b ^ 2)) ≤ √(0.5615 / (0.5615 ^ 2 + a ^ 2)) -/ gcongr
def WW (r) := 15.086*gg r-gg r^2-7.543^2/8
lemma pt (H:B.Facts) (r d:ℝ) (p:0≤r) (t:1.1-r≤d) : 1.897^2/2+sin (th r)^2*(7/r-9.033)+cos (th r)^2*(14/d-18.59)≤WW r := by
  have big (h:0.9≤r) : th r=π/2 := min_eq_right (le_max_of_le_left (by linarith [pi_lt_d2]))
  unfold WW
  --> ⊢ … ≤ 15.086 * gg r - gg r ^ 2 - 7.543 ^ 2 / 8
  by_cases b:100≤r
  --> b : 100 ≤ r
  · rw [big (by linarith),sin_pi_div_two,cos_pi_div_two]
    --> ⊢ 1.897 ^ 2 / 2 + 1 ^ 2 * (7 / r - 9.033) + 0 ^ 2 * (14 / d - 18.59) ≤ 15.086 * gg r - gg r ^ 2 - 7.543 ^ 2 / 8
    have u : 7/r≤7/100 := by gcongr
    have v := pow_le_pow_left₀ (g0 _) (gm (by norm_num) b) 2
    --> v : gg r ^ 2 ≤ gg 100 ^ 2
    rw [g2 100] at v; norm_num at v; /-> v : gg r ^ 2 ≤ 2246000 / 40001261129 -/ linarith [g0 r]
  --> b : ¬100 ≤ r
  have F := H.1 ⌊r*40000⌋₊ (by first | (rw [Nat.floor_lt (by positivity)]; push_cast; linarith) | (rw [Finset.mem_range,Nat.floor_lt (by positivity)]; push_cast; linarith))
  --> F : FF (↑⌊r * 40000⌋₊ / 40000) ((↑⌊r * 40000⌋₊ + 1) / 40000) ≤ 0
  obtain ⟨l,h,l0,a,b,F⟩ : ∃l h,0≤l∧l≤r∧r≤h∧FF l h≤0 := ⟨_,_,by positivity,by linarith [Nat.floor_le (show 0≤r*40000 by positivity)],by linarith [Nat.lt_floor_add_one (r*40000)],F⟩
  unfold FF at F
  --> F : 1.897 ^ 2 / 2 - 18.59 + sin (th h) ^ 2 * (18.59 - 9.033 + 7 / max l 1e-2) + (1 - sin (th l) ^ 2) * (14 / max (1.1 - h) 0.2) - 15.086 * gg h + gg l ^ 2 + 7.543 ^ 2 / 8 ≤ 0
  have u : sin (th r)^2*(7/r)≤ sin (th h)^2*(7/max l 0.01) := by
    by_cases c:r≤0.01
    --> c : r ≤ 1e-2
    · have : th r=0 := le_antisymm (min_le_of_left_le (max_le (by linarith) le_rfl)) (th0 _)
      rw [this,sin_zero,sq,zero_mul,zero_mul]; /-> ⊢ 0 ≤ sin (th h) ^ 2 * (7 / max l 1e-2) -/ positivity
    --> c : ¬r ≤ 1e-2
    exact mul_le_mul (sm b) (by gcongr; exact max_le a (by linarith)) (by positivity) (by positivity)
  have v : cos (th r)^2*(14/d)≤cos (th l)^2*(14/max (1.1-h) 0.2) := by
    by_cases c:0.9≤r
    --> c : 0.9 ≤ r
    · rw [big c,cos_pi_div_two,sq,zero_mul,zero_mul]; /-> ⊢ 0 ≤ cos (th l) ^ 2 * (14 / max (1.1 - h) 0.2) -/ positivity
    --> c : ¬0.9 ≤ r
    have : 0<d := by linarith
    exact mul_le_mul (by simp only [cos_sq']; linarith [sm a]) (by gcongr; apply max_le <;> linarith) (by positivity) (by positivity)
  simp only [cos_sq'] at *
  --> v : (1 - sin (th r) ^ 2) * (14 / d) ≤ (1 - sin (th l) ^ 2) * (14 / max (1.1 - h) 0.2)
  --> ⊢ … + (1 - sin (th r) ^ 2) * (14 / d - 18.59) ≤ …
  linarith [sm b,gm p b,pow_le_pow_left₀ (g0 _) (gm l0 a) 2]
def pA : Space := !₂[0,0,-0.367]
def pB : Space := !₂[0,0,0.733]
@[fun_prop] lemma wW : Weight fun y:Space=>WW ‖y-pB‖ := by
  have t : Tempered fun y:Space=>(√(0.5615^2+‖y-pB‖^2))⁻¹ :=
    Tempered.inv (a:=√(0.5615^2)) (Tempered.sqrt (a:=0.5615^2) (by fun_prop) (by positivity) (by simp)) (by positivity) fun _=>sqrt_le_sqrt (by simp)
  have : Tempered fun y:Space=>gg ‖y-pB‖ := by
    convert (Tempered.const (√0.5615)).mul t using 2
    --> x✝ : Space  ⊢ gg ‖x✝ - pB‖ = √0.5615 * (√(0.5615 ^ 2 + ‖x✝ - pB‖ ^ 2))⁻¹
    exact sqrt_div (by norm_num) _
  exact ((((Tempered.const _).mul this).sub (this.pow 2)).sub (.const _)).weight
def an (y:Space) := th ‖y-pB‖
lemma lan : LipschitzWith 1.897 an := by
  have : LipschitzWith 1.897 fun y:Space=>1.897*(‖y-pB‖-0.01) := .of_le_add_mul _ fun x y=>by
    --> x y : Space  ⊢ 1.897 * (‖x - pB‖ - 1e-2) ≤ 1.897 * (‖y - pB‖ - 1e-2) + ↑1.897 * dist x y
    have := dist_triangle x y pB
    --> this : dist x pB ≤ dist x y + dist y pB
    simp only [dist_eq_norm] at *; norm_num; /-> this : ‖x - pB‖ ≤ ‖x - y‖ + ‖y - pB‖  ⊢ 1897 / 1000 * (‖x - pB‖ - 1 / 100) ≤ 1897 / 1000 * (‖y - pB‖ - 1 / 100) + 1897 / 1000 * ‖x - y‖ -/ linarith
  exact (this.max_const _).min_const _
@[fun_prop] lemma tan' : Tempered an := .of_lipschitz lan
lemma gan (x) : gradSq an x≤1.897^2 := by
  have h : ‖gradient an x‖≤1.897 := by simpa [gradient] using norm_fderiv_le_of_lipschitz ℝ (x₀:=x) lan
  refine le_trans (le_of_eq ?_) (pow_le_pow_left₀ (norm_nonneg _) h 2)
  --> ⊢ gradSq an x = ‖gradient an x‖ ^ 2
  rw [EuclideanSpace.real_norm_sq_eq]
  --> ⊢ gradSq an x = ∑ i, (gradient an x).ofLp i ^ 2
  refine Finset.sum_congr rfl fun k _=>?_
  --> k : Fin 3;  x✝ : k ∈ Finset.univ  ⊢ pd (unit k) an x ^ 2 = (gradient an x).ofLp k ^ 2
  have : pd (unit k) an x=inner ℝ (gradient an x) (unit k) := by simp [pd,gradient]
  rw [this,unit,EuclideanSpace.inner_single_right]; /-> ⊢ (1 * (starRingEnd ((fun x => ℝ) k)) ((gradient an x).ofLp k)) ^ 2 = (gradient an x).ofLp k ^ 2 -/ simp
def hs (Z:ℝ) (c y:Space) := hydrogenState Z (0,0,0) (y-c)
lemma hsp {Z:ℝ} (z:0<Z) (c) : Trial (hs Z c) ∧ ∫ y,hs Z c y^2=1 := by
  constructor
  --> ⊢ Trial (hs Z c)
  · unfold hs; simp only [hydrogenState_zero z]; /-> ⊢ Trial fun y => √(Z ^ 3 / π) * rexp (-Z * ‖y - c‖) -/ fun_prop (disch:=positivity)
  --> ⊢ ∫ (y : Space), hs Z c y ^ 2 = 1
  have m : (0,0,0)∈hydrogenShells 1 := by decide
  unfold hs
  --> ⊢ ∫ (y : Space), hydrogenState Z (0, 0, 0) (y - c) ^ 2 = 1
  rw [integral_sub_right_eq_self (fun y=>hydrogenState Z (0,0,0) y^2)]
  --> ⊢ ∫ (x : Space), hydrogenState Z (0, 0, 0) x ^ 2 ∂volume = 1
  simpa [sq] using hydrogenState_orthonormal z m m
lemma hgap {Z:ℝ} (z:0<Z) (c) {u} (h:Trial u) : -Z^2/8*(∫ y,u y^2)-3*Z^2/8*(∫ y,hs Z c y*u y)^2≤form₁ (fun y=> -Z/‖y-c‖) u u := by
  have T (u) (h:Test u) : -Z^2/8*(∫ y,u y^2)-3*Z^2/8*(∫ y,hs Z c y*u y)^2≤form₁ (fun y=> -Z/‖y-c‖) u u := by
    refine le_trans (le_of_eq ?_) (hydrogen_shells z c 1 h)
    --> ⊢ … = (bohrLevel Z 1 * ∫ (x : Space), u x ^ 2) - ∑ q ∈ hydrogenShells 1, (bohrLevel Z 1 - bohrLevel Z (q.2.2 + q.1)) * (∫ (x : Space), hydrogenState Z q (x - c) * u x) ^ 2
    simp [sum_hydrogenShells,bohrLevel,hs]; /-> ⊢ … - 3 * Z ^ 2 / 8 * (∫ (y : Space), hydrogenState Z (0, 0, 0) (y - c) * u y) ^ 2 = (-(Z / (1 + 1)) ^ 2 / 2 * ∫ (y : Space), u y ^ 2) - (-(Z / (1 + 1)) ^ 2 / 2 - -Z ^ 2 / 2) * (∫ (x : Space), hydrogenState Z (0, 0, 0) (x - c) * u x) ^ 2 -/ ring
  obtain ⟨F,a⟩ := h.exists_approximates
  --> F : ℕ → Space → ℝ;  a : Approximates F u
  exact le_of_tendsto_of_tendsto' ((a.value.sq.integral.const_mul _).sub (((a.value.integral_mul (hsp z c).1.rapid.weight).pow 2).const_mul _)) (a.tendsto_form₁ a (by fun_prop)) fun n=>T _ (a.test n)
def ch : Fin 2→Space→ℝ := ![fun y=>sin (an y),fun y=>cos (an y)]
def ob : Fin 2→Space→ℝ := ![fun y=>hs 14 pA y*sin (an y),fun y=>hs 7 pB y*cos (an y)]
lemma body (H:B.Facts) (u) (t:Test u) : -33.533*(∫ y,u y^2)≤form₁ (fun y=>vv y+WW ‖y-pB‖) u u+∑ a,![73.5,18.375] a*(∫ y,ob a y*u y)^2-8.818*(∫ y,ob 1 y*u y)^2 := by
  have ta : Trial fun y=>sin (an y)*u y := by fun_prop
  have tb : Trial fun y=>cos (an y)*u y := by fun_prop
  have a := hgap (Z:=14) (by simp) pA ta
  --> a : (-14 ^ 2 / 8 * ∫ (y : Space), (sin (an y) * u y) ^ 2) - 3 * 14 ^ 2 / 8 * (∫ (y : Space), hs 14 pA y * (sin (an y) * u y)) ^ 2 ≤ form₁ (fun y => -14 / ‖y - pA‖) (fun y => sin (an y) * u y) fun y => sin (an y) * u y
  have b := hgap (Z:=7) (by simp) pB tb
  --> b : (-7 ^ 2 / 8 * ∫ (y : Space), (cos (an y) * u y) ^ 2) - 3 * 7 ^ 2 / 8 * (∫ (y : Space), hs 7 pB y * (cos (an y) * u y)) ^ 2 ≤ form₁ (fun y => -7 / ‖y - pB‖) (fun y => cos (an y) * u y) fun y => cos (an y) * u y
  have q := hsp (Z:=7) (by simp) pB
  --> q : Trial (hs 7 pB) ∧ ∫ (y : Space), hs 7 pB y ^ 2 = 1
  have c := cauchy_schwarz q.1.rapid.memLp tb.rapid.memLp
  --> c : (∫ (x : Space), hs 7 pB x * (cos (an x) * u x)) ^ 2 ≤ (∫ (x : Space), hs 7 pB x ^ 2) * ∫ (x : Space), (cos (an x) * u x) ^ 2
  rw [q.2] at c
  --> c : (∫ (x : Space), hs 7 pB x * (cos (an x) * u x)) ^ 2 ≤ 1 * ∫ (x : Space), (cos (an x) * u x) ^ 2
  have i := ims_form₁ (V:=fun _=>0) (by fun_prop) Finset.univ (χ:=ch) (by intro a _; fin_cases a <;> simp [ch] <;> fun_prop) (by simp [ch]) t.trial
  --> i : (∑ a, form₁ (fun x => 0) (fun x => ch a x * u x) fun x => ch a x * u x) = form₁ (fun x => 0 + ∑ a, gradSq (ch a) x / 2) u u
  simp only [ch,ob,Fin.sum_univ_two,Matrix.cons_val_zero,Matrix.cons_val_one,mul_assoc] at i ⊢
  --> i : ((form₁ (fun x => 0) (fun x => sin (an x) * u x) fun x => sin (an x) * u x) + form₁ (fun x => 0) (fun x => cos (an x) * u x) fun x => cos (an x) * u x) = form₁ (fun x => 0 + (gradSq (fun y => sin (an y)) x / 2 + gradSq (fun y => cos (an y)) x / 2)) u u
  --> ⊢ -33.533 * ∫ (y : Space), u y ^ 2 ≤ … + (73.5 * (∫ (y : Space), hs 14 pA y * (sin (an y) * u y)) ^ 2 + 18.375 * (∫ (y : Space), hs 7 pB y * (cos (an y) * u y)) ^ 2) - 8.818 * (∫ (y : Space), hs 7 pB y * (cos (an y) * u y)) ^ 2
  rw [form₁_self (by fun_prop) ta] at a i
  --> a : … ≤ (∫ (x : Space), gradSq (fun y => sin (an y) * u y) x) / 2 + ∫ (x : Space), -14 / ‖x - pA‖ * (sin (an x) * u x) ^ 2
  --> i : (((∫ (x : Space), gradSq (fun y => sin (an y) * u y) x) / 2 + ∫ (x : Space), 0 * (sin (an x) * u x) ^ 2) + …) = …
  rw [form₁_self (by fun_prop) tb] at b i
  --> b : … ≤ (∫ (x : Space), gradSq (fun y => cos (an y) * u y) x) / 2 + ∫ (x : Space), -7 / ‖x - pB‖ * (cos (an x) * u x) ^ 2
  --> i : … + ((∫ (x : Space), gradSq (fun y => cos (an y) * u y) x) / 2 + ∫ (x : Space), 0 * (cos (an x) * u x) ^ 2) = …
  have w := wW
  --> w : Weight fun y => WW ‖y - pB‖
  rw [form₁_self (by fun_prop) t.trial] at i ⊢
  --> i : … = (∫ (x : Space), gradSq u x) / 2 + ∫ (x : Space), (0 + …) * u x ^ 2
  --> ⊢ -33.533 * ∫ (y : Space), u y ^ 2 ≤ ((∫ (x : Space), gradSq u x) / 2 + ∫ (x : Space), (vv x + WW ‖x - pB‖) * u x ^ 2) + … - …
  simp only [zero_mul,integral_zero,zero_add] at i
  --> i : … + 0 + (… + 0) = (∫ (x : Space), gradSq u x) / 2 + ∫ (x : Space), … * u x ^ 2
  have : ∫ y,((gradSq (fun y=>sin (an y)) y/2+gradSq (fun y=>cos (an y)) y/2)*u y^2+ -14/‖y-pA‖*(sin (an y)*u y)^2+ -7/‖y-pB‖*(cos (an y)*u y)^2-9.033*(sin (an y)*u y)^2-18.59*(cos (an y)*u y)^2)≤∫ y,(vv y+WW ‖y-pB‖)*u y^2 := by
    refine integral_mono_ae (by fun_prop) (by fun_prop) ?_
    --> ⊢ (fun y => …) ≤ᵐ[volume] fun y => (vv y + WW ‖y - pB‖) * u y ^ 2
    filter_upwards [tan'.ae_differentiableAt] with y d
    --> y : Space;  d : DifferentiableAt ℝ an y  ⊢ … ≤ (vv y + WW ‖y - pB‖) * u y ^ 2
    have e : gradSq (fun y=>sin (an y)) y/2+gradSq (fun y=>cos (an y)) y/2=gradSq an y/2 := by
      simp only [gradSq,pd_comp (hasDerivAt_sin _) d,pd_comp (hasDerivAt_cos _) d,mul_pow,cos_sq',←Finset.mul_sum]; /-> ⊢ ((1 - sin (an y) ^ 2) * ∑ i, pd (unit i) an y ^ 2) / 2 + ((-sin (an y)) ^ 2 * ∑ i, pd (unit i) an y ^ 2) / 2 = (∑ k, pd (unit k) an y ^ 2) / 2 -/ ring
    have D : dist pA pB=1.1 := by
      rw [EuclideanSpace.dist_eq,sqrt_eq_iff_mul_self_eq_of_pos (by norm_num)]; simp [pA,pB,Fin.sum_univ_three,Real.dist_eq]; /-> ⊢ 1.1 * 1.1 = (-0.367 - 0.733) ^ 2 -/ norm_num
    have p := pt H ‖y-pB‖ ‖y-pA‖ (norm_nonneg _) (by simp only [←dist_eq_norm]; /-> ⊢ 1.1 - dist y pB ≤ dist y pA -/ linarith [dist_triangle_left pA pB y])
    --> p : 1.897 ^ 2 / 2 + sin (th ‖y - pB‖) ^ 2 * (7 / ‖y - pB‖ - 9.033) + cos (th ‖y - pB‖) ^ 2 * (14 / ‖y - pA‖ - 18.59) ≤ WW ‖y - pB‖
    have p := mul_le_mul_of_nonneg_right p (sq_nonneg (u y))
    --> p : (… + …) * u y ^ 2 ≤ WW ‖y - pB‖ * u y ^ 2
    have g := mul_le_mul_of_nonneg_right (gan y) (sq_nonneg (u y))
    --> g : gradSq an y * u y ^ 2 ≤ 1.897 ^ 2 * u y ^ 2
    rw [e,show vv y= -(14/‖y-pA‖+(7/‖y-pB‖+0)) from rfl]
    --> ⊢ gradSq an y / 2 * u y ^ 2 + … + … - 9.033 * (sin (an y) * u y) ^ 2 - 18.59 * (cos (an y) * u y) ^ 2 ≤ (-(14 / ‖y - pA‖ + (7 / ‖y - pB‖ + 0)) + WW ‖y - pB‖) * u y ^ 2
    simp only [mul_pow,cos_sq',an,neg_div] at p ⊢
    --> p : (… + (1 - sin (th ‖y - pB‖) ^ 2) * (14 / ‖y - pA‖ - 18.59)) * u y ^ 2 ≤ WW ‖y - pB‖ * u y ^ 2
    --> ⊢ gradSq an y / 2 * u y ^ 2 + -(14 / ‖y - pA‖) * (sin (th ‖y - pB‖) ^ 2 * u y ^ 2) + -(7 / ‖y - pB‖) * ((1 - sin (th ‖y - pB‖) ^ 2) * u y ^ 2) - 9.033 * (sin (th ‖y - pB‖) ^ 2 * u y ^ 2) - 18.59 * ((1 - sin (th ‖y - pB‖) ^ 2) * u y ^ 2) ≤ …
    linarith
  rw [integral_sub,integral_sub,integral_add,integral_add,integral_const_mul,integral_const_mul] at this
  --> this : ((((∫ (a : Space), (gradSq (fun y => sin (an y)) a / 2 + gradSq (fun y => cos (an y)) a / 2) * u a ^ 2) + ∫ (a : Space), -14 / ‖a - pA‖ * (sin (an a) * u a) ^ 2) + ∫ (a : Space), -7 / ‖a - pB‖ * (cos (an a) * u a) ^ 2) - 9.033 * ∫ (a : Space), (sin (an a) * u a) ^ 2) - 18.59 * ∫ (a : Space), (cos (an a) * u a) ^ 2 ≤ …
  · have : ∫ y,u y^2=(∫ y,(sin (an y)*u y)^2)+∫ y,(cos (an y)*u y)^2 := by
      rw [←integral_add (by fun_prop) (by fun_prop)]; /-> ⊢ ∫ (y : Space), u y ^ 2 = ∫ (a : Space), (sin (an a) * u a) ^ 2 + (cos (an a) * u a) ^ 2 -/ simp [mul_pow,←add_mul]
    linarith
  --> this : (((∫ (a : Space), (gradSq (fun y => sin (an y)) a / 2 + gradSq (fun y => cos (an y)) a / 2) * u a ^ 2 + -14 / ‖a - pA‖ * (sin (an a) * u a) ^ 2) + ∫ (a : Space), -7 / ‖a - pB‖ * (cos (an a) * u a) ^ 2) - ∫ (a : Space), 9.033 * (sin (an a) * u a) ^ 2) - ∫ (a : Space), 18.59 * (cos (an a) * u a) ^ 2 ≤ …
  --> ⊢ Integrable (fun a => (gradSq (fun y => sin (an y)) a / 2 + gradSq (fun y => cos (an y)) a / 2) * u a ^ 2) volume
  all_goals fun_prop
lemma ker (x y:Space) (n:x≠y) : gg ‖x-pB‖*gg ‖y-pB‖≤1/‖x-y‖ := by
  simp only [←dist_eq_norm]
  --> ⊢ gg (dist x pB) * gg (dist y pB) ≤ 1 / dist x y
  have p := dist_pos.2 n
  --> p : 0 < dist x y
  apply le_of_sq_le_sq _ (by positivity)
  --> ⊢ (gg (dist x pB) * gg (dist y pB)) ^ 2 ≤ (1 / dist x y) ^ 2
  rw [mul_pow,g2,g2,div_pow,div_mul_div_comm,div_le_div_iff₀ (by positivity) (by positivity)]
  --> ⊢ 0.5615 * 0.5615 * dist x y ^ 2 ≤ 1 ^ 2 * ((0.5615 ^ 2 + dist x pB ^ 2) * (0.5615 ^ 2 + dist y pB ^ 2))
  nlinarith [pow_le_pow_left₀ p.le (dist_triangle_right x y pB) 2,sq_nonneg (dist x pB*dist y pB-0.5615^2)]
lemma upp (H:B.Facts) : (MM 7).groundEnergy-54.2973≤(MM 8).groundEnergy := by
  refine (regular_molecule 8 _ _).le_groundEnergy_iff_states.2 fun f ⟨s,c,p,n⟩=>?_
  --> f : (Fin 8 → Space) → ℝ;  x✝ : (molecule 8 4 nuclei).IsState f;  s : ContDiff ℝ (↑⊤) f
  --> c : HasCompactSupport f;  p : (molecule 8 4 nuclei).Allowed f;  n : ∫ (x : Fin 8 → Space), f x ^ 2 = 1
  --> ⊢ (MM 7).groundEnergy - 54.2973 ≤ (molecule 8 4 nuclei).energy f
  have t : Test f := ⟨s,c⟩
  obtain ⟨a,a1⟩ := hsp (Z:=14) (by simp) pA
  --> a : Trial (hs 14 pA);  a1 : ∫ (y : Space), hs 14 pA y ^ 2 = 1
  obtain ⟨b,b1⟩ := hsp (Z:=7) (by simp) pB
  --> b : Trial (hs 7 pB);  b1 : ∫ (y : Space), hs 7 pB y ^ 2 = 1
  have w := wW
  --> w : Weight fun y => WW ‖y - pB‖
  have F (s) := filling_squares (t:=Finset.univ) (w:=![73.5,9.557]) (f:=ob) (e:= -33.533) (v:=fun y=>vv y+WW ‖y-pB‖) s (by norm_num) p t (by fun_prop) (by intro i _; fin_cases i <;> simp [ob] <;> fun_prop) (by intro i _; fin_cases i <;> norm_num) (fun u t=>by
    --> s : ℕ;  u : Space → ℝ;  t : Test u
    --> ⊢ -33.533 * ∫ (y : Space), u y ^ 2 ≤ form₁ (fun y => vv y + WW ‖y - pB‖) u u + ∑ a, ![73.5, 9.557] a * (∫ (y : Space), ob a y * u y) ^ 2
    have := body H u t
    --> this : -33.533 * ∫ (y : Space), u y ^ 2 ≤ form₁ (fun y => vv y + WW ‖y - pB‖) u u + ∑ a, ![73.5, 18.375] a * (∫ (y : Space), ob a y * u y) ^ 2 - 8.818 * (∫ (y : Space), ob 1 y * u y) ^ 2
    simp only [Fin.sum_univ_two,Matrix.cons_val_zero,Matrix.cons_val_one] at this ⊢; /-> this : -33.533 * ∫ (y : Space), u y ^ 2 ≤ … + (73.5 * (∫ (y : Space), ob 0 y * u y) ^ 2 + 18.375 * (∫ (y : Space), ob 1 y * u y) ^ 2) - …  ⊢ -33.533 * ∫ (y : Space), u y ^ 2 ≤ … + (73.5 * (∫ (y : Space), ob 0 y * u y) ^ 2 + 9.557 * (∫ (y : Space), ob 1 y * u y) ^ 2) -/ linarith)
  --> F : ∀ (s : ℕ), (↑(spinCount 8 4 s) * -33.533 - ∑ a, ![73.5, 9.557] a * ∫ (y : Space), ob a y ^ 2) * ∫ (x : Config 8), f x ^ 2 ≤ ∑ i with spin 4 i = s, ((∫ (x : Config 8), gradSqOf i f x) / 2 + ∫ (x : Config 8), (vv (x i) + WW ‖x i - pB‖) * f x ^ 2)
  have G := add_spins (F 0) (F 1)
  --> G : ((↑(spinCount 8 4 0) * -33.533 - ∑ a, ![73.5, 9.557] a * ∫ (y : Space), ob a y ^ 2) * ∫ (x : Config 8), f x ^ 2) + (↑(spinCount 8 4 1) * -33.533 - ∑ a, ![73.5, 9.557] a * ∫ (y : Space), ob a y ^ 2) * ∫ (x : Config 8), f x ^ 2 ≤ ∑ i, ((∫ (x : Config 8), gradSqOf i f x) / 2 + ∫ (x : Config 8), (vv (x i) + WW ‖x i - pB‖) * f x ^ 2)
  have A : ∫ y,ob 0 y^2≤1 := by
    rw [←a1]; refine integral_mono_of_nonneg (.of_forall fun _=>sq_nonneg _) (by fun_prop) (.of_forall fun y=>?_)
    --> y : Space  ⊢ (fun y => ob 0 y ^ 2) y ≤ (fun y => hs 14 pA y ^ 2) y
    exact (mul_pow _ _ 2).trans_le (mul_le_of_le_one_right (sq_nonneg _) (sin_sq_le_one _))
  have B : ∫ y,ob 1 y^2≤1 := by
    rw [←b1]; refine integral_mono_of_nonneg (.of_forall fun _=>sq_nonneg _) (by fun_prop) (.of_forall fun y=>?_)
    --> y : Space  ⊢ (fun y => ob 1 y ^ 2) y ≤ (fun y => hs 7 pB y ^ 2) y
    exact (mul_pow _ _ 2).trans_le (mul_le_of_le_one_right (sq_nonneg _) (cos_sq_le_one _))
  have L (v:Space→ℝ) (h:Weight v) (i) : Integrable fun x=>v (x i)*f x^2 := by fun_prop
  have R : ∑ i,∫ x,WW ‖x i-pB‖*f x^2≤∑ i,∫ x,rep i x*f x^2 := by
    rw [←integral_finsetSum _ fun i _=>L _ w i,←integral_finsetSum _ fun i _=>by fun_prop]
    --> ⊢ ∫ (a : Fin 8 → Space), ∑ i, WW ‖a i - pB‖ * f a ^ 2 ≤ ∫ (a : Config 8), ∑ i, rep i a * f a ^ 2
    refine integral_mono_ae (integrable_finsetSum _ fun i _=>L _ w i) (by fun_prop) ?_
    --> ⊢ (fun a => ∑ i, WW ‖a i - pB‖ * f a ^ 2) ≤ᵐ[volume] fun a => ∑ i, rep i a * f a ^ 2
    filter_upwards [ae_distinct] with x d
    --> x : Fin 8 → Space;  d : ∀ (i j : Fin 8), i ≠ j → x i ≠ x j
    --> ⊢ ∑ i, WW ‖x i - pB‖ * f x ^ 2 ≤ ∑ i, rep i x * f x ^ 2
    simp only [←Finset.sum_mul]
    --> ⊢ (∑ i, WW ‖x i - pB‖) * f x ^ 2 ≤ (∑ i, rep i x) * f x ^ 2
    refine mul_le_mul_of_nonneg_right ?_ (sq_nonneg _)
    --> ⊢ ∑ i, WW ‖x i - pB‖ ≤ ∑ i, rep i x
    have : ∑ i,∑ j,(gg ‖x i-pB‖*gg ‖x j-pB‖-if i=j then gg ‖x i-pB‖^2 else 0)≤∑ i,rep i x := Finset.sum_le_sum fun i _=>Finset.sum_le_sum fun j _=>by
      --> i : Fin 8;  x✝¹ : i ∈ Finset.univ;  j : Fin 8;  x✝ : j ∈ Finset.univ
      --> ⊢ (gg ‖x i - pB‖ * gg ‖x j - pB‖ - if i = j then gg ‖x i - pB‖ ^ 2 else 0) ≤ 1 / ‖x i - x j‖
      by_cases e:i=j
      --> e : i = j
      · simp [e,sq]
      --> e : ¬i = j
      simpa [e] using ker _ _ (d i j e)
    simp [WW,←Finset.mul_sum,←Finset.sum_mul] at this ⊢
    --> this : (∑ i, gg ‖x i - pB‖) * ∑ i, gg ‖x i - pB‖ ≤ ∑ i, rep i x + ∑ x_1, gg ‖x x_1 - pB‖ ^ 2
    --> ⊢ 15.086 * ∑ i, gg ‖x i - pB‖ ≤ ∑ i, rep i x + 8 * (7.543 ^ 2 / 8) + ∑ x_1, gg ‖x x_1 - pB‖ ^ 2
    nlinarith [sq_nonneg ((∑ i,gg ‖x i-pB‖)-7.543)]
  have S := Finset.sum_le_sum fun i (_:i∈Finset.univ)=>show (_:ℝ)≤_ from remi t p i
  --> S : ∑ i, (((MM 7).groundEnergy * ∫ (x : Config 8), f x ^ 2) + one f i + ∫ (x : Config 8), rep i x * f x ^ 2) ≤ ∑ i, (MM 8).energy f
  simp only [add_mul,fun i=>integral_add (L _ wv i) (L _ w i),n,Finset.sum_add_distrib] at G
  --> G : … * 1 + … * 1 ≤ ∑ x, (∫ (x_1 : Config 8), gradSqOf x f x_1) / 2 + ((∑ x, ∫ (a : Fin 8 → Space), vv (a x) * f a ^ 2) + ∑ x, ∫ (a : Fin 8 → Space), WW ‖a x - pB‖ * f a ^ 2)
  simp only [one,n,Finset.sum_add_distrib] at S
  --> S : ∑ x, (MM 7).groundEnergy * 1 + (∑ x, (∫ (x_1 : Config 8), gradSqOf x f x_1) / 2 + ∑ x, ∫ (x_1 : Config 8), vv (x_1 x) * f x_1 ^ 2) + ∑ x, ∫ (x_1 : Config 8), rep x x_1 * f x_1 ^ 2 ≤ ∑ i, (MM 8).energy f
  norm_num [spinCount] at G S
  --> G : -(33533 / 250) - ((147 / 2 * ∫ (y : Space), ob 0 y ^ 2) + 9557 / 1000 * ∫ (y : Space), ob 1 y ^ 2) + (-(33533 / 250) - ((147 / 2 * ∫ (y : Space), ob 0 y ^ 2) + 9557 / 1000 * ∫ (y : Space), ob 1 y ^ 2)) ≤ …
  --> S : 8 * (MM 7).groundEnergy + … + … ≤ 8 * (MM 8).energy f
  change _≤(MM 8).energy f
  --> ⊢ (MM 7).groundEnergy - 54.2973 ≤ (MM 8).energy f
  linarith
end
end

-- Module Main
theorem Facts.B (h : _root_.Facts) : B.Facts :=
  ⟨h.1, trivial⟩
section
theorem main : Facts → Claim (0.0) ∧ ¬Claim (54.297301) := fun h => by
  --> ⊢ Claim 0.0 ∧ ¬Claim 54.297301
  have a := low
  --> a : (MM 8).groundEnergy ≤ (MM 7).groundEnergy
  have b := upp h.B
  --> b : (MM 7).groundEnergy - 54.2973 ≤ (MM 8).groundEnergy
  unfold MM at a b
  --> a : (molecule 8 4 nuclei).groundEnergy ≤ (molecule 7 4 nuclei).groundEnergy
  --> b : (molecule 7 4 nuclei).groundEnergy - 54.2973 ≤ (molecule 8 4 nuclei).groundEnergy
  unfold Claim quantity
  --> ⊢ 0.0 ≤ (molecule 7 4 nuclei).groundEnergy - (molecule 8 4 nuclei).groundEnergy ∧ ¬54.297301 ≤ (molecule 7 4 nuclei).groundEnergy - (molecule 8 4 nuclei).groundEnergy
  constructor <;> linarith
end
```
